# BeLi₂H⁺: pole strength: bounds proved in Lean

## Problem

I want rigorous lower and upper bounds on the pole strength for removing an electron from the cluster BeLi₂H⁺ with every distance scaled by about 0.75. That is the squared norm of the Dyson spin orbital, so it lies between 0 and 1. The initial state is the lowest with total spin 0 and a wave function that is even under (x, y, z) → (x, -y, z) and even under (x, y, z) → (-x, y, z). The final state has one electron fewer, and is the lowest with total spin 1/2 and a wave function that is even under (x, y, z) → (x, -y, z) and even under (x, y, z) → (-x, y, z). The Hamiltonian is the nonrelativistic Coulomb one, with fixed point nuclei, and the energy includes their repulsion. The Lean file below gives their positions in bohr.

## Result

The exact value is between 0 and 1.000000000000000000000000000001.

## The claim in Lean 4

```lean
import Mathlib

open MeasureTheory

abbrev Space := EuclideanSpace ℝ (Fin 3)

/-- `N` quantum particles: their masses, their potential energy, and a condition on their wave function. -/
structure Particles (N : ℕ) where
  mass : Fin N → ℝ
  potential : (Fin N → Space) → ℝ
  Allowed : ((Fin N → Space) → ℝ) → Prop

def Particles.IsState {N : ℕ} (S : Particles N) (ψ : (Fin N → Space) → ℝ) : Prop :=
  ContDiff ℝ (⊤ : ℕ∞) ψ ∧ HasCompactSupport ψ ∧ S.Allowed ψ ∧ ∫ x, ψ x ^ 2 = 1

noncomputable def kinetic {N : ℕ} (mass : Fin N → ℝ) (ψ : (Fin N → Space) → ℝ)
    (x : Fin N → Space) : ℝ :=
  ∑ i, ∑ k, fderiv ℝ ψ x (Pi.single i (EuclideanSpace.single k 1)) ^ 2 / (2 * mass i)

noncomputable def Particles.energy {N : ℕ} (S : Particles N) (ψ : (Fin N → Space) → ℝ) : ℝ :=
  ∫ x, (kinetic S.mass ψ x + S.potential x * ψ x ^ 2)

noncomputable def Particles.groundEnergy {N : ℕ} (S : Particles N) : ℝ :=
  sInf (S.energy '' {ψ | S.IsState ψ})

/-- The Pauli principle for electrons, of which the first `up` have spin up and the rest spin down. -/
def Pauli {N : ℕ} (up : ℕ) (ψ : (Fin N → Space) → ℝ) : Prop :=
  ∀ i j : Fin N, i ≠ j → (i.val < up ↔ j.val < up) → ∀ x, ψ (x ∘ Equiv.swap i j) = -ψ x

/-- The Coulomb energy of electrons at `x`, among nuclei given as (charge, position). -/
noncomputable def coulomb {N : ℕ} (nuclei : List (ℝ × Space)) (x : Fin N → Space) : ℝ :=
  ∑ i, ((∑ j ∈ Finset.Iio i, 1 / ‖x i - x j‖) - (nuclei.map fun n => n.1 / ‖x i - n.2‖).sum)

/-- The Coulomb repulsion of the nuclei, with each pair counted once. -/
noncomputable def nuclearRepulsion : List (ℝ × Space) → ℝ
  | [] => 0
  | n :: rest => (rest.map fun m => n.1 * m.1 / ‖n.2 - m.2‖).sum + nuclearRepulsion rest

/-- `N` electrons, `up` of them with spin up, among fixed nuclei. -/
noncomputable def molecule (N up : ℕ) (nuclei : List (ℝ × Space)) : Particles N where
  mass _ := 1
  potential x := coulomb nuclei x + nuclearRepulsion nuclei
  Allowed := Pauli up

/-- The same particles, with a further condition on their wave function. -/
def Particles.restrict {N : ℕ} (S : Particles N) (P : ((Fin N → Space) → ℝ) → Prop) : Particles N :=
  { S with Allowed := fun ψ => S.Allowed ψ ∧ P ψ }

/-- The same particles, with `V` added to their potential energy. -/
def Particles.perturb {N : ℕ} (S : Particles N) (V : (Fin N → Space) → ℝ) : Particles N :=
  { S with potential := fun x => S.potential x + V x }

/-- The energy levels, by the min-max principle. They are counted from 0, with multiplicity. -/
noncomputable def Particles.level {N : ℕ} (S : Particles N) (k : ℕ) : ℝ :=
  sInf {E | ∃ ψ : Fin (k + 1) → (Fin N → Space) → ℝ, ∀ c : Fin (k + 1) → ℝ, ∑ a, c a ^ 2 = 1 →
    S.IsState (∑ a, c a • ψ a) ∧ S.energy (∑ a, c a • ψ a) ≤ E}

noncomputable def mean {N : ℕ} (f ψ : (Fin N → Space) → ℝ) : ℝ :=
  ∫ x, f x * ψ x ^ 2

/-- The value of `A` in the ground state, or its least value if there are several: the lower limit of
`A ψ` as the energy of `ψ` tends to the lowest. -/
noncomputable def Particles.groundValue {N : ℕ} (S : Particles N) (A : ((Fin N → Space) → ℝ) → ℝ) : ℝ :=
  sSup {a | ∃ ε > 0, ∀ ψ, S.IsState ψ → S.energy ψ ≤ S.groundEnergy + ε → a ≤ A ψ}

/-- Fock's condition that the spin can't be raised. With `Pauli up`, it makes the total spin exactly `up - N / 2`. -/
def PureSpin {N : ℕ} (up : ℕ) (ψ : (Fin N → Space) → ℝ) : Prop :=
  ∀ j : Fin N, up ≤ j.val → ∀ x, ψ x = ∑ i : Fin N with i.val < up, ψ (x ∘ Equiv.swap i j)

/-- Applying `g` to all the positions at once multiplies `ψ` by `s`. -/
def HasSign {N : ℕ} (g : Space → Space) (s : ℝ) (ψ : (Fin N → Space) → ℝ) : Prop :=
  ∀ x, ψ (g ∘ x) = s * ψ x

/-- The value of `A` between the lowest states of `S` and `T`: the lower limit of `A ψ φ` as the
energies of `ψ` and `φ` tend to the lowest. -/
noncomputable def transitionValue {N M : ℕ} (S : Particles N) (T : Particles M)
    (A : ((Fin N → Space) → ℝ) → ((Fin M → Space) → ℝ) → ℝ) : ℝ :=
  sSup {a | ∃ ε > 0, ∀ ψ φ, S.IsState ψ → T.IsState φ →
    S.energy ψ ≤ S.groundEnergy + ε → T.energy φ ≤ T.groundEnergy + ε → a ≤ A ψ φ}

noncomputable def nuclei : List (ℝ × Space) :=
  [(4, !₂[0, 0, 1.432]), (3, !₂[0, -2.204, -1.508]), (3, !₂[0, 2.204, -1.508]),
   (1, !₂[0, 0, 3.321])]

noncomputable def before : Particles 10 :=
  (molecule 10 5 nuclei).restrict fun ψ =>
    PureSpin 5 ψ ∧
    HasSign (fun r => !₂[r 0, -r 1, r 2]) 1 ψ ∧
    HasSign (fun r => !₂[-r 0, r 1, r 2]) 1 ψ

noncomputable def after : Particles 9 :=
  (molecule 9 5 nuclei).restrict fun ψ =>
    PureSpin 5 ψ ∧
    HasSign (fun r => !₂[r 0, -r 1, r 2]) 1 ψ ∧
    HasSign (fun r => !₂[-r 0, r 1, r 2]) 1 ψ

noncomputable def quantity : ℝ :=
  transitionValue before after fun ψ φ =>
    5 * ∫ r : Space, (∫ x, φ x * ψ (Fin.snoc x r)) ^ 2

def Claim (bound : ℝ) : Prop :=
  bound ≤ quantity
```

No numerical facts are assumed, so `Facts` below is just `True`.

## Proof

Comments that start with `-->` or `/->` are Lean's own output: what is new in the first goal and its hypotheses before the next tactic, apart from very long entries. In them, … is a subterm that hasn't changed since that goal or hypothesis was last shown.

```lean
-- Left out here: 733 repetitive declarations (Config, unit, unitOf, …, rdm₁_add_rdm₁_le).
section
open QM
lemma rap {ψ : Config 10 → ℝ} {φ : Config 9 → ℝ} (a : Test ψ) (b : Test φ) :
  Rapid fun r : Space => ∫ x, φ x * ψ (Fin.snoc x r) := by
 have ca := a.smooth.continuous
 --> ca : Continuous ψ
 have cb := b.smooth.continuous
 --> cb : Continuous φ
 set g := fun r : Space => ∫ x, φ x * ψ (Fin.snoc x r)
 --> ⊢ Rapid g
 have c : Continuous g := by
  rw [← continuousOn_univ]
  --> ⊢ ContinuousOn g Set.univ
  apply continuousOn_integral_of_compact_support b.compact
  --> ⊢ ContinuousOn (Function.uncurry fun x y => φ y * ψ (Fin.snoc y x)) (Set.univ ×ˢ Set.univ)
  · apply Continuous.continuousOn
    --> ⊢ Continuous (Function.uncurry fun x y => φ y * ψ (Fin.snoc y x))
    exact (cb.comp continuous_snd).mul (ca.comp (by fun_prop))
  --> ⊢ ∀ (p : Space) (x : Config 9), p ∈ Set.univ → x ∉ tsupport φ → φ x * ψ (Fin.snoc x p) = 0
  · intro p x _ h
    --> p : Space;  x : Config 9;  a✝ : p ∈ Set.univ;  h : x ∉ tsupport φ
    simp [image_eq_zero_of_notMem_tsupport h]
 have k : HasCompactSupport g := by
  refine .intro (IsCompact.image a.compact (continuous_apply (Fin.last 9))) fun r h => ?_
  --> r : Space;  h : r ∉ (fun p => p (Fin.last 9)) '' tsupport ψ  ⊢ g r = 0
  have (x : Config 9) : ψ (Fin.snoc x r) = 0 :=
   image_eq_zero_of_notMem_tsupport fun m => h ⟨_,m,by simp only [Fin.snoc_last]⟩
  simp [g,this]
 refine ⟨c.measurable,fun n => ?_⟩
 --> n : ℕ  ⊢ ∃ C, ∀ (x : Space), (1 + ‖x‖) ^ n * |g x| ≤ C
 have d : Continuous fun x => (1+‖x‖)^n * |g x| := by clear_value g; fun_prop
 obtain ⟨C,h⟩ := d.bddAbove_range_of_hasCompactSupport k.abs.mul_left
 --> C : ℝ;  h : C ∈ upperBounds (Set.range fun x => (1 + ‖x‖) ^ n * |g x|)
 exact ⟨C,fun x => h ⟨x,rfl⟩⟩
lemma bd {ψ φ} (p : before.IsState ψ) (q : after.IsState φ) :
  5 * ∫ r : Space, (∫ x, φ x * ψ (Fin.snoc x r))^2 ≤ 1 := …  -- left out, as it's proved elsewhere
lemma fin (s : Set ℝ) (z : 0 ∈ s) (h : ∀ a ∈ s, 1 < a → a+1 ∈ s) : 0 ≤ sSup s ∧ sSup s ≤ 1 := by
 by_cases b : BddAbove s
 --> b : BddAbove s
 · refine ⟨le_csSup b z,?_⟩
   --> ⊢ sSup s ≤ 1
   by_contra! n
   --> n : 1 < sSup s  ⊢ False
   obtain ⟨a,m,l⟩ := exists_lt_of_lt_csSup ⟨0,z⟩ (max_lt n (sub_one_lt _))
   --> a : ℝ;  m : a ∈ s;  l : max 1 (sSup s - 1) < a
   rw [max_lt_iff] at l
   --> l : 1 < a ∧ sSup s - 1 < a
   linarith [le_csSup b (h a m l.1),l.2]
 --> b : ¬BddAbove s
 · simp [Real.sSup_of_not_bddAbove b]
lemma both : 0 ≤ quantity ∧ quantity ≤ 1 := by
 apply fin
 · exact ⟨1,one_pos,fun _ _ _ _ _ _ => by positivity⟩
 · rintro a ⟨e,p,h⟩ l
   exact ⟨e,p,fun x y u v s t => absurd ((h x y u v s t).trans (bd u v)) l.not_ge⟩
theorem main : Facts → Claim (0) ∧ ¬Claim (1.000000000000000000000000000001) :=
 fun _ => ⟨both.1,fun h => absurd (le_trans h both.2) (by norm_num)⟩
end
```
